# Be₂Li₃H₂: electron repulsion: bounds proved in Lean

## Problem

I want rigorous lower and upper bounds on the electrons' repulsion energy in the ground state of the cluster Be₂Li₃H₂. That is the mean of 1/rᵢⱼ summed over the pairs of electrons, in hartree. The Hamiltonian is the nonrelativistic Coulomb one, with fixed point nuclei, whose positions the Lean file below gives in bohr. If the lowest level is degenerate, I want the least value over its real wave functions.

## Result

The exact value is between 5.633 and 81.0377. The bounds differ by 93% of the upper one.

## The claim in Lean 4

```lean
import Mathlib

open MeasureTheory

abbrev Space := EuclideanSpace ℝ (Fin 3)

/-- `N` quantum particles: their masses, their potential energy, and a condition on their wave function. -/
structure Particles (N : ℕ) where
  mass : Fin N → ℝ
  potential : (Fin N → Space) → ℝ
  Allowed : ((Fin N → Space) → ℝ) → Prop

def Particles.IsState {N : ℕ} (S : Particles N) (ψ : (Fin N → Space) → ℝ) : Prop :=
  ContDiff ℝ (⊤ : ℕ∞) ψ ∧ HasCompactSupport ψ ∧ S.Allowed ψ ∧ ∫ x, ψ x ^ 2 = 1

noncomputable def kinetic {N : ℕ} (mass : Fin N → ℝ) (ψ : (Fin N → Space) → ℝ)
    (x : Fin N → Space) : ℝ :=
  ∑ i, ∑ k, fderiv ℝ ψ x (Pi.single i (EuclideanSpace.single k 1)) ^ 2 / (2 * mass i)

noncomputable def Particles.energy {N : ℕ} (S : Particles N) (ψ : (Fin N → Space) → ℝ) : ℝ :=
  ∫ x, (kinetic S.mass ψ x + S.potential x * ψ x ^ 2)

noncomputable def Particles.groundEnergy {N : ℕ} (S : Particles N) : ℝ :=
  sInf (S.energy '' {ψ | S.IsState ψ})

/-- The Pauli principle for electrons, of which the first `up` have spin up and the rest spin down. -/
def Pauli {N : ℕ} (up : ℕ) (ψ : (Fin N → Space) → ℝ) : Prop :=
  ∀ i j : Fin N, i ≠ j → (i.val < up ↔ j.val < up) → ∀ x, ψ (x ∘ Equiv.swap i j) = -ψ x

/-- The Coulomb energy of electrons at `x`, among nuclei given as (charge, position). -/
noncomputable def coulomb {N : ℕ} (nuclei : List (ℝ × Space)) (x : Fin N → Space) : ℝ :=
  ∑ i, ((∑ j ∈ Finset.Iio i, 1 / ‖x i - x j‖) - (nuclei.map fun n => n.1 / ‖x i - n.2‖).sum)

/-- The Coulomb repulsion of the nuclei, with each pair counted once. -/
noncomputable def nuclearRepulsion : List (ℝ × Space) → ℝ
  | [] => 0
  | n :: rest => (rest.map fun m => n.1 * m.1 / ‖n.2 - m.2‖).sum + nuclearRepulsion rest

/-- `N` electrons, `up` of them with spin up, among fixed nuclei. -/
noncomputable def molecule (N up : ℕ) (nuclei : List (ℝ × Space)) : Particles N where
  mass _ := 1
  potential x := coulomb nuclei x + nuclearRepulsion nuclei
  Allowed := Pauli up

/-- The same particles, with a further condition on their wave function. -/
def Particles.restrict {N : ℕ} (S : Particles N) (P : ((Fin N → Space) → ℝ) → Prop) : Particles N :=
  { S with Allowed := fun ψ => S.Allowed ψ ∧ P ψ }

/-- The same particles, with `V` added to their potential energy. -/
def Particles.perturb {N : ℕ} (S : Particles N) (V : (Fin N → Space) → ℝ) : Particles N :=
  { S with potential := fun x => S.potential x + V x }

/-- The energy levels, by the min-max principle. They are counted from 0, with multiplicity. -/
noncomputable def Particles.level {N : ℕ} (S : Particles N) (k : ℕ) : ℝ :=
  sInf {E | ∃ ψ : Fin (k + 1) → (Fin N → Space) → ℝ, ∀ c : Fin (k + 1) → ℝ, ∑ a, c a ^ 2 = 1 →
    S.IsState (∑ a, c a • ψ a) ∧ S.energy (∑ a, c a • ψ a) ≤ E}

noncomputable def mean {N : ℕ} (f ψ : (Fin N → Space) → ℝ) : ℝ :=
  ∫ x, f x * ψ x ^ 2

/-- The value of `A` in the ground state, or its least value if there are several: the lower limit of
`A ψ` as the energy of `ψ` tends to the lowest. -/
noncomputable def Particles.groundValue {N : ℕ} (S : Particles N) (A : ((Fin N → Space) → ℝ) → ℝ) : ℝ :=
  sSup {a | ∃ ε > 0, ∀ ψ, S.IsState ψ → S.energy ψ ≤ S.groundEnergy + ε → a ≤ A ψ}

/-- The sum of `g` of the distance over the pairs of electrons, with each pair counted once. -/
noncomputable def pairSum {N : ℕ} (g : ℝ → ℝ) (x : Fin N → Space) : ℝ :=
  ∑ i, ∑ j ∈ Finset.Iio i, g ‖x i - x j‖

noncomputable def nuclei : List (ℝ × Space) :=
  [(4, !₂[-1.761, -1.282, -1.934]), (4, !₂[-1.761, -1.282, 1.934]), (3, !₂[2.909, 0.175, 2.345]),
   (3, !₂[-2.876, 2.616, 0]), (3, !₂[2.909, 0.175, -2.345]), (1, !₂[0.135, 1.107, 0]),
   (1, !₂[5.128, 0.256, 0])]

noncomputable def quantity : ℝ :=
  (molecule 19 10 nuclei).groundValue (mean (pairSum fun r => 1 / r))

def Claim (bound : ℝ) : Prop :=
  bound ≤ quantity
```

## Numerical facts

These assertions were checked in ball arithmetic. The proof assumes them, as the proposition `Facts` about exact real numbers, with their definitions in the namespace `Numerics`. A body of `...` stands for an array in the certificate.

```python
# Left out here: 75 repetitive lines, which define qm_gauss_derivative, qm_gauss_coefficient, qm_boys_down, qm_hermite_coulomb, qm_expansion, qm_product, qm_overlap, qm_slopes, qm_triple, par, ex, ce and more.

@table(56,56,3)
def KK(p:Nat,q:Nat,k:Nat)->Real: return qm_product(ex(p),ce(p,k),0,ex(q),ce(q,k),0,0)
def HS(p:Nat,q:Nat,x:Real)->Real: return KK(p,q,0)*(KK(p,q,1)*(KK(p,q,2)*x))
def BO(p:Real,x:Real,y:Real,z:Real)->Real: return boys(0,p*(x**2+y**2+z**2))
def VV(p:Nat,q:Nat,a:Nat)->Real: return 2*pi/(ex(p)+ex(q))*HS(p,q,BO(ex(p)+ex(q),PC(p,q,0)-XX(a,0),PC(p,q,1)-XX(a,1),PC(p,q,2)-XX(a,2)))
def TT(p:Nat,q:Nat,k:Nat)->Real: return prod(qm_slopes(ex(p),ce(p,j),0,ex(q),ce(q,j),0) if j==k else qm_overlap(ex(p),ce(p,j),0,ex(q),ce(q,j),0) for j in range(3))
def GG(p:Nat,q:Nat,r:Nat,s:Nat)->Real:
    a=ex(p)+ex(q)
    b=ex(r)+ex(s)
    return 2*pi**2*sqrt(pi/(a+b))/(a*b)*HS(p,q,HS(r,s,BO(a*b/(a+b),PC(p,q,0)-PC(r,s,0),PC(p,q,1)-PC(r,s,1),PC(p,q,2)-PC(r,s,2))))
@table(2,10,10)
def WW(s:Nat,i:Nat,j:Nat)->Real: return sum(co(s,j,p)*sum(SS(p,q)*co(s,i,q) for q in range(56)) for p in range(56))-sum(WW(s,k,j)*WW(s,k,i)/WW(s,k,k) for k in range(i))
@table(2,10,56)
def UU(s:Nat,i:Nat,p:Nat)->Real: return (co(s,i,p)-sum(WW(s,k,i)/sqrt(WW(s,k,k))*UU(s,k,p) for k in range(i)))/sqrt(WW(s,i,i))
@table(2,56,56)
def PP(s:Nat,p:Nat,q:Nat)->Real: return sum(UU(s,i,p)*UU(s,i,q) for i in range(10-s))
def RR(s:Nat,a:Nat)->Real: return par(s,a)
@table(2,7)
def kk(s:Nat,a:Nat)->Real: return pi/2/RR(s,a)
@table(2,7)
def cc(s:Nat,a:Nat)->Real: return ZZ(a)**2*(4-3*par(s,7+a))/8
@table(2,7)
def mu(s:Nat,a:Nat)->Real: return 1/sqrt(par(s,28)+par(s,21+a))
def sof(m:Real,r:Real)->Real: return 2*m/sqrt(pi)*boys(0,m**2*r**2)
def dd(a:Nat,b:Nat)->Real: return 0 if a==b else sqrt((XX(a,0)-XX(b,0))**2+(XX(a,1)-XX(b,1))**2+(XX(a,2)-XX(b,2))**2)
def ins(Z:Real,c:Real,k:Real,l:Real,h:Real)->Real: return Z*(sin(k*h)**2/l if 0.01<l else k**2*h)+c*cos(k*l)**2+k**2/2
def sf(s:Nat,a:Nat,h:Real)->Real: return 0 if s==0 else erf(mu(s,a)*h)/h if 0<h else 0
def wb(s:Nat,a:Nat,l:Real,h:Real)->Real: return max(ins(ZZ(a),cc(s,a),kk(s,a),l,min(h,RR(s,a))) if l<RR(s,a) else 0, 0 if h<RR(s,a) else ZZ(a)/max(l,RR(s,a)))-par(s,29)*(par(s,14+a)*sf(s,a,h))
def wc(s:Nat,a:Nat,x:Real,y:Real,z:Real,h:Real)->Real:
    r=sqrt((x-XX(a,0))**2+(y-XX(a,1))**2+(z-XX(a,2))**2)
    return wb(s,a,max(0,r-1.733*h),r+1.733*h)
def tree(n:Nat,s:Nat,x:Real,y:Real,z:Real,h:Real)->Nat: return 1 if n==0 else 0 if sum(wc(s,a,x,y,z,h) for a in range(7))<=par(s,30) else sum(tree(n-1,s,x+(real(i//4)-1/2)*h,y+(real(i//2%2)-1/2)*h,z+(real(i%2)-1/2)*h,h/2) for i in range(8))
def BB(s:Nat,a:Nat)->Real: return par(s,7+a)*(3*ZZ(a)**5/(8*pi))*(pi*(1/ZZ(a)**3-3*kk(s,a)**2/ZZ(a)**5+15/2*kk(s,a)**4/ZZ(a)**7))
def CC(s:Nat)->Real: return 19*(1/sqrt(2*pi*par(s,28)))+sum(par(s,14+a)*sof(1/sqrt(par(s,21+a)+par(s,21+b)),dd(a,b))*par(s,14+b) for a in range(7) for b in range(7))/2
def tot(s:Nat)->Real: return 19*par(s,30)+2*sum(BB(s,a) for a in range(7))+par(s,29)*CC(s)
assert all(0<ZZ(a) and 0<RR(s,a) and 0<=par(s,7+a) and par(s,7+a)<=1 and 0<=par(s,14+a) and 0<par(s,21+a) and RR(s,a)<9 and ZZ(a)<5 and all(abs(XX(a,k))<9 for k in range(3)) and all(a==b or RR(s,a)+RR(s,b)<dd(a,b) for b in range(7)) for s in range(2) for a in range(7))
assert all(0<par(s,28) and 0<=par(s,29) and 0.007<par(s,30) and tree(34,s,0,0,0,8192)==0 for s in range(2))
assert all(0<ex(p) for p in range(56))
assert all(0<WW(s,i,i) for s in range(2) for i in range(10))
assert sum((PP(0,p,q)+PP(1,p,q))*(sum(TT(p,q,k)/2 for k in range(3))-sum(ZZ(a)*VV(p,q,a) for a in range(7))) for p in range(56) for q in range(56))+sum(((PP(0,p,q)+PP(1,p,q))*(PP(0,r,s)+PP(1,r,s))-PP(0,p,s)*PP(0,q,r)-PP(1,p,s)*PP(1,q,r))*GG(p,q,r,s) for p in range(56) for q in range(56) for r in range(56) for s in range(56))/2<EU
assert par(0,29)==0 and 1<par(1,29) and EU+tot(0)<81.0377 and EU+tot(1)+(par(1,29)-1)*5.633<0
```

The certificate's arrays, by value or by size: par: 2 × 31; ex: 56; ce: 56 × 3; co: 2 × 56 × 56.

## Proof

Comments that start with `-->` or `/->` are Lean's own output: what is new in the first goal and its hypotheses before the next tactic, apart from very long entries. In them, … is a subterm that hasn't changed since that goal or hypothesis was last shown.

```lean
-- Left out here: 1358 repetitive declarations (Config, unit, unitOf, …, Facts).
section
open QM Numerics Finset Real
noncomputable def NX (a:ℕ):Space := !₂[XX a 0,XX a 1,XX a 2]
lemma nuc : nuclei=nucleiOf 7 ZZ XX := rfl
noncomputable def bas (p:ℕ) := gto (ex p) (.toLp 2 fun k=>ce p k) (fun _=>0)
lemma hf (F:I.Facts): (molecule 19 10 nuclei).groundEnergy<nuclearRepulsion nuclei+EU := by
 obtain ⟨-,-,e,w,E,-⟩:=F
 --> e : ∀ p < 56, 0 < ex p;  w : ∀ s < 2, ∀ i < 10, 0 < WW s i i
 --> E : ∑ p ∈ range 56, ∑ q ∈ range 56, (PP 0 p q + PP 1 p q) * (∑ k ∈ range 3, TT p q k / 2 - ∑ a ∈ range 7, ZZ a * VV p q a) + (∑ p ∈ range 56, ∑ q ∈ range 56, ∑ r ∈ range 56, ∑ s ∈ range 56, ((PP 0 p q + PP 1 p q) * (PP 0 r s + PP 1 r s) - PP 0 p s * PP 0 q r - PP 1 p s * PP 1 q r) * GG p q r s) / 2 < EU
 have t p (h:p<56):Trial (bas p) := by have:=e p h; unfold bas; /-> this : 0 < ex p  ⊢ Trial (gto (ex p) (WithLp.toLp 2 fun k => ce p ↑k) fun x => 0) -/ fun_prop (disch:=assumption)
 have ep {p q} (h:p∈range 56) (g:q∈range 56):=add_pos (e p (mem_range.1 h)) (e q (mem_range.1 g))
 --> ep : ∀ {p q : ℕ}, p ∈ range 56 → q ∈ range 56 → 0 < ex p + ex q
 have o s (h:s<2):Orbitals (10-s) (combine 56 bas (UU s)) := by
  apply orbitals_of_gramSchmidt t SS (co s) (WW s)
  --> ⊢ ∀ p < 56, ∀ q < 56, ∫ (y : Space), bas p y * bas q y = SS p q
  · intro p h q g
    --> p : ℕ;  h : p < 56;  q : ℕ;  g : q < 56
    rw [SS,prod_range];/-> ⊢ ∫ (y : Space), bas p y * bas q y = ∏ i, qm_overlap (ex p) (ce p ↑i) 0 (ex q) (ce q ↑i) 0 -/ exact gto_overlap (add_pos (e p h) (e q g))
  --> ⊢ ∀ j < 10 - s, ∀ i ≤ j, WW s i j = ∑ p ∈ range 56, co s j p * ∑ q ∈ range 56, SS p q * co s i q - ∑ k ∈ range i, WW s k j * WW s k i / WW s k k
  · intro j _ i _;/-> j : ℕ;  a✝¹ : j < 10 - s;  i : ℕ;  a✝ : i ≤ j -/ rw [WW]
    try simp only [← sum_attach (range i)]
  --> ⊢ ∀ (i p : ℕ), UU s i p = (co s i p - ∑ k ∈ range i, WW s k i / √(WW s k k) * UU s k p) / √(WW s i i)
  · intro i p;/-> i p : ℕ -/ rw [UU]
  --> ⊢ ∀ i < 10 - s, 0 < WW s i i
  · intro i g;/-> i : ℕ;  g : i < 10 - s -/ exact w s h i (by omega)
 have a:Orbitals 10 _:=o 0 (by omega)
 --> a : Orbitals 10 (combine 56 bas (UU 0))
 have b:Orbitals 9 _:=o 1 (by omega)
 --> b : Orbitals 9 (combine 56 bas (UU 1))
 obtain ⟨x,y,z⟩:=occupy_spec (N:=19) a b rfl
 --> x : Trial (occupy 19 10 (combine 56 bas (UU 0)) (combine 56 bas (UU 1)))
 --> y : Pauli 10 (occupy 19 10 (combine 56 bas (UU 0)) (combine 56 bas (UU 1)))
 --> z : ∫ (x : Config 19), occupy 19 10 (combine 56 bas (UU 0)) (combine 56 bas (UU 1)) x ^ 2 = 1
 apply (regular_molecule 19 10 nuclei).groundEnergy_lt ((smoothable_pauli 10).admits x y)
 --> ⊢ (molecule 19 10 nuclei).energy (occupy 19 10 (combine 56 bas (UU 0)) (combine 56 bas (UU 1))) < (nuclearRepulsion nuclei + EU) * ∫ (x : Config 19), occupy 19 10 (combine 56 bas (UU 0)) (combine 56 bas (UU 1)) x ^ 2
 rw [z,mul_one,←form_self,(elements_molecule 19 10 nuclei).density (P:=PP 0) (Q:=PP 1) t a b rfl (fun _ _=>rfl) (fun _ _=>rfl),add_assoc,add_lt_add_iff_left]
 --> ⊢ ∑ p ∈ range 56, ∑ q ∈ range 56, (PP 0 p q + PP 1 p q) * form₁ (fun y => -(List.map (fun n => n.1 / ‖y - n.2‖) nuclei).sum) (bas p) (bas q) + (∑ p ∈ range 56, ∑ q ∈ range 56, ∑ r ∈ range 56, ∑ s ∈ range 56, ((PP 0 p q + PP 1 p q) * (PP 0 r s + PP 1 r s) - PP 0 p s * PP 0 q r - PP 1 p s * PP 1 q r) * ∫ (y : Space) (z : Space), (bas p * bas q) y * (bas r * bas s) z / ‖y - z‖) / 2 < EU
 refine lt_of_eq_of_lt (congrArg₂ (fun a b:ℝ=>a+b/2) ?_ ?_) E
 --> ⊢ … = ∑ p ∈ range 56, ∑ q ∈ range 56, (PP 0 p q + PP 1 p q) * (∑ k ∈ range 3, TT p q k / 2 - ∑ a ∈ range 7, ZZ a * VV p q a)
 · refine sum_congr rfl fun p h=>sum_congr rfl fun q g=>congrArg _ ?_
   --> p : ℕ;  h : p ∈ range 56;  q : ℕ;  g : q ∈ range 56
   --> ⊢ … = ∑ k ∈ range 3, TT p q k / 2 - ∑ a ∈ range 7, ZZ a * VV p q a
   have tp:=t p (mem_range.1 h)
   --> tp : Trial (bas p)
   have tq:=t q (mem_range.1 g)
   --> tq : Trial (bas q)
   simp only [nuc,sum_nucleiOf]
   --> ⊢ form₁ (fun y => -∑ x ∈ range 7, ZZ x / ‖y - !₂[XX x 0, XX x 1, XX x 2]‖) (bas p) (bas q) = …
   rw [form₁_eq (by fun_prop) tp tq,sub_eq_add_neg]
   --> ⊢ ∑ k, (∫ (x : Space), pd (unit k) (bas p) x * pd (unit k) (bas q) x) / 2 + ∫ (x : Space), (-∑ x_1 ∈ range 7, ZZ x_1 / ‖x - !₂[XX x_1 0, XX x_1 1, XX x_1 2]‖) * (bas p x * bas q x) = ∑ k ∈ range 3, TT p q k / 2 + -∑ a ∈ range 7, ZZ a * VV p q a
   refine congrArg₂ _ ?_ ?_
   --> ⊢ ∑ k, (∫ (x : Space), pd (unit k) (bas p) x * pd (unit k) (bas q) x) / 2 = ∑ k ∈ range 3, TT p q k / 2
   · rw [sum_range];refine sum_congr rfl fun k _=>?_
     --> k : Fin 3;  x✝ : k ∈ univ
     --> ⊢ (∫ (x : Space), pd (unit k) (bas p) x * pd (unit k) (bas q) x) / 2 = TT p q ↑k / 2
     simp only [bas,gto_slopes (ep h g),TT,prod_range,Fin.val_inj]
   --> ⊢ … = -∑ a ∈ range 7, ZZ a * VV p q a
   · simp only [neg_mul,integral_neg,sum_mul]
     --> ⊢ -∫ (a : Space), ∑ i ∈ range 7, ZZ i / ‖a - !₂[XX i 0, XX i 1, XX i 2]‖ * (bas p a * bas q a) = -∑ a ∈ range 7, ZZ a * VV p q a
     rw [integral_finsetSum _ (by intros;/-> a✝ : i✝ ∈ range 7  ⊢ Integrable (fun a => ZZ i✝ / ‖a - !₂[XX i✝ 0, XX i✝ 1, XX i✝ 2]‖ * (bas p a * bas q a)) volume -/ fun_prop)]
     --> ⊢ -∑ i ∈ range 7, ∫ (a : Space), … = -∑ a ∈ range 7, ZZ a * VV p q a
     refine congrArg _ (sum_congr rfl fun a _=>?_)
     --> a : ℕ;  x✝ : a ∈ range 7
     --> ⊢ ∫ (a_1 : Space), ZZ a / ‖a_1 - !₂[XX a 0, XX a 1, XX a 2]‖ * (bas p a_1 * bas q a_1) = ZZ a * VV p q a
     simp only [div_eq_mul_one_div (ZZ a),mul_assoc,integral_const_mul,bas]
     --> ⊢ ZZ a * ∫ (a_1 : Space), 1 / ‖a_1 - !₂[XX a 0, XX a 1, XX a 2]‖ * (gto (ex p) (WithLp.toLp 2 fun k => ce p ↑k) (fun x => 0) a_1 * gto (ex q) (WithLp.toLp 2 fun k => ce q ↑k) (fun x => 0) a_1) = ZZ a * VV p q a
     rw [gto_coulomb (ep h g)]
     --> ⊢ ZZ a * (2 * π / (ex p + ex q) * hermiteSum (ex p) (WithLp.toLp 2 fun k => ce p ↑k) (fun x => 0) (ex q) (WithLp.toLp 2 fun k => ce q ↑k) (fun x => 0) fun t => hermiteCoulomb 0 (ex p + ex q) t (productCentre (ex p) (WithLp.toLp 2 fun k => ce p ↑k) (ex q) (WithLp.toLp 2 fun k => ce q ↑k) - !₂[XX a 0, XX a 1, XX a 2])) = ZZ a * VV p q a
     simp only [hermiteSum,zero_add,sum_range_one,hermiteCoulomb_zero,pow_zero,one_mul];rfl
 --> ⊢ ∑ p ∈ range 56, … = ∑ p ∈ range 56, ∑ q ∈ range 56, ∑ r ∈ range 56, ∑ s ∈ range 56, ((PP 0 p q + PP 1 p q) * (PP 0 r s + PP 1 r s) - PP 0 p s * PP 0 q r - PP 1 p s * PP 1 q r) * GG p q r s
 · refine sum_congr rfl fun p h=>sum_congr rfl fun q g=>sum_congr rfl fun r i=>sum_congr rfl fun s j=>congrArg _ ?_
   --> p : ℕ;  h : p ∈ range 56;  q : ℕ;  g : q ∈ range 56;  r : ℕ;  i : r ∈ range 56;  s : ℕ
   --> j : s ∈ range 56
   --> ⊢ ∫ (y : Space) (z : Space), (bas p * bas q) y * (bas r * bas s) z / ‖y - z‖ = GG p q r s
   simp only [Pi.mul_apply,bas]
   --> ⊢ ∫ (y : Space) (z : Space), gto (ex p) (WithLp.toLp 2 fun k => ce p ↑k) (fun x => 0) y * gto (ex q) (WithLp.toLp 2 fun k => ce q ↑k) (fun x => 0) y * (gto (ex r) (WithLp.toLp 2 fun k => ce r ↑k) (fun x => 0) z * gto (ex s) (WithLp.toLp 2 fun k => ce s ↑k) (fun x => 0) z) / ‖y - z‖ = GG p q r s
   rw [gto_repulsion (ep h g) (ep i j)]
   have:(![0,0,0]+![0,0,0]:Fin 3→ℕ)=![0,0,0]:=by decide
   simp only [hermiteSum,zero_add,sum_range_one,this,hermiteCoulomb_zero,Matrix.cons_val,pow_zero,one_mul];rfl
noncomputable def ww (Z c k R r:ℝ):ℝ := if r<R then Z*(sin (k*r)^2/r)+c*cos (k*r)^2+k^2/2 else Z/r
noncomputable def wt (s a:ℕ) (r:ℝ) := ww (ZZ a) (cc s a) (kk s a) (RR s a) r-par s 29*(par s (14+a)*softCoulomb (mu s a) r)
lemma mu0 (s a):0 ≤ mu s a := by unfold mu;/-> ⊢ 0 ≤ 1 / √(par s 28 + par s (21 + a)) -/ positivity
lemma nr (x y:Space):‖x-y‖=√((x 0-y 0)^2+(x 1-y 1)^2+(x 2-y 2)^2) := by
 simp [EuclideanSpace.norm_eq,Fin.sum_univ_three]
lemma nd (a b):‖NX a-NX b‖=dd a b := by
 unfold dd;split_ifs with h
 --> h : a = b  ⊢ ‖NX a - NX b‖ = 0
 · simp [h]
 --> h : ¬a = b
 --> ⊢ ‖NX a - NX b‖ = √((XX a 0 - XX b 0) ^ 2 + (XX a 1 - XX b 1) ^ 2 + (XX a 2 - XX b 2) ^ 2)
 · exact nr _ _
lemma wle (F:I.Facts) {s a} (hs:s<2) (ha:a<7) {l r h:ℝ} (l0:0 ≤ l) (lr:l ≤ r) (rh:r ≤ h):wt s a r ≤ wb s a l h := by
 obtain ⟨z,R,t,t1,q,-⟩:=F.1 s hs a ha
 --> z : 0 < ZZ a;  R : 0 < RR s a;  t : 0 ≤ par s (7 + a);  t1 : par s (7 + a) ≤ 1
 --> q : 0 ≤ par s (14 + a)
 have r0:=l0.trans lr
 --> r0 : 0 ≤ r
 have k:0<kk s a:=by unfold kk;/-> ⊢ 0 < π / 2 / RR s a -/ positivity
 have kr:kk s a*RR s a=π/2:=by unfold kk;/-> ⊢ π / 2 / RR s a * RR s a = π / 2 -/ field_simp
 have c:0 ≤ cc s a:=by
  have:0 ≤ 4-3*par s (7+a):=by linarith
  unfold cc;/-> ⊢ 0 ≤ ZZ a ^ 2 * (4 - 3 * par s (7 + a)) / 8 -/ positivity
 have p:=pi_pos
 --> p : 0 < π
 refine sub_le_sub ?_ (mul_le_mul_of_nonneg_left (mul_le_mul_of_nonneg_left ?_ q) (F.2.1 s hs).2.1)
 --> ⊢ ww (ZZ a) (cc s a) (kk s a) (RR s a) r ≤ max (if l < RR s a then ins (ZZ a) (cc s a) (kk s a) l (min h (RR s a)) else 0) (if h < RR s a then 0 else ZZ a / max l (RR s a))
 · unfold ww
   --> ⊢ (if r < RR s a then ZZ a * (sin (kk s a * r) ^ 2 / r) + cc s a * cos (kk s a * r) ^ 2 + kk s a ^ 2 / 2 else ZZ a / r) ≤ …
   by_cases g:r<RR s a
   --> g : r < RR s a
   · apply le_max_of_le_left
     --> ⊢ … ≤ if l < RR s a then … else 0
     rw [if_pos g,if_pos (lr.trans_lt g),ins]
     --> ⊢ … ≤ (ZZ a * if 1e-2 < l then sin (kk s a * min h (RR s a)) ^ 2 / l else kk s a ^ 2 * min h (RR s a)) + cc s a * cos (kk s a * l) ^ 2 + kk s a ^ 2 / 2
     have m:=le_min rh g.le
     --> m : r ≤ min h (RR s a)
     have m2:=min_le_right h (RR s a)
     --> m2 : min h (RR s a) ≤ RR s a
     refine add_le_add (add_le_add (mul_le_mul_of_nonneg_left ?_ z.le) (mul_le_mul_of_nonneg_left ?_ c)) le_rfl
     --> ⊢ sin (kk s a * r) ^ 2 / r ≤ …
     · split_ifs with j
       --> j : 1e-2 < l  ⊢ sin (kk s a * r) ^ 2 / r ≤ sin (kk s a * min h (RR s a)) ^ 2 / l
       · exact div_le_div₀ (sq_nonneg _) (pow_le_pow_left₀ (sin_nonneg_of_nonneg_of_le_pi (by positivity) (by nlinarith)) (sin_le_sin_of_le_of_le_pi_div_two (by nlinarith) (by nlinarith) (by nlinarith)) 2) (by linarith) lr
       --> j : ¬1e-2 < l  ⊢ sin (kk s a * r) ^ 2 / r ≤ kk s a ^ 2 * min h (RR s a)
       · trans kk s a^2*r
         --> ⊢ sin (kk s a * r) ^ 2 / r ≤ kk s a ^ 2 * r
         · apply div_le_of_le_mul₀ r0 (by positivity);/-> ⊢ sin (kk s a * r) ^ 2 ≤ kk s a ^ 2 * r * r -/ nlinarith [sin_sq_le_sq (x:=kk s a*r)]
         --> ⊢ kk s a ^ 2 * r ≤ kk s a ^ 2 * min h (RR s a)
         · gcongr
     --> ⊢ cos (kk s a * r) ^ 2 ≤ cos (kk s a * l) ^ 2
     · exact pow_le_pow_left₀ (cos_nonneg_of_mem_Icc ⟨by nlinarith,by nlinarith⟩) (cos_le_cos_of_nonneg_of_le_pi (by positivity) (by nlinarith) (by nlinarith)) 2
   --> g : ¬r < RR s a
   · apply le_max_of_le_right
     --> ⊢ … ≤ if h < RR s a then 0 else ZZ a / max l (RR s a)
     rw [if_neg g,if_neg (by linarith)]
     --> ⊢ ZZ a / r ≤ ZZ a / max l (RR s a)
     exact div_le_div_of_nonneg_left z.le (lt_max_of_lt_right R) (max_le lr (not_lt.1 g))
 --> ⊢ sf s a h ≤ softCoulomb (mu s a) r
 · have e:sf s a h ≤ softCoulomb (mu s a) h:=by
    have n:0 ≤ softCoulomb (mu s a) h:=by apply softCoulomb_nonneg;/-> ⊢ 0 ≤ mu s a -/ exact mu0 s a
    unfold sf;split_ifs with i j
    --> i : s = 0  ⊢ 0 ≤ softCoulomb (mu s a) h
    · exact n
    --> i : ¬s = 0;  j : 0 < h  ⊢ erf (mu s a * h) / h ≤ softCoulomb (mu s a) h
    · rw [softCoulomb_eq_erf];/-> ⊢ h ≠ 0 -/ exact j.ne'
    --> i : ¬s = 0;  j : ¬0 < h  ⊢ 0 ≤ softCoulomb (mu s a) h
    · exact n
   refine e.trans ?_
   --> ⊢ softCoulomb (mu s a) h ≤ softCoulomb (mu s a) r
   unfold softCoulomb
   --> ⊢ 2 / √π * ∫ (t : ℝ) in 0..mu s a, rexp (-t ^ 2 * h ^ 2) ≤ 2 / √π * ∫ (t : ℝ) in 0..mu s a, rexp (-t ^ 2 * r ^ 2)
   refine mul_le_mul_of_nonneg_left (intervalIntegral.integral_mono (mu0 s a) (Continuous.intervalIntegrable (by fun_prop) _ _) (Continuous.intervalIntegrable (by fun_prop) _ _) fun t=>?_) (by positivity)
   --> t : ℝ  ⊢ rexp (-t ^ 2 * h ^ 2) ≤ rexp (-t ^ 2 * r ^ 2)
   simp only [neg_mul];/-> ⊢ rexp (-(t ^ 2 * h ^ 2)) ≤ rexp (-(t ^ 2 * r ^ 2)) -/ gcongr
lemma tre (F:I.Facts) {s} (hs:s<2) (p:Space) (n:ℕ):∀x y z h:ℝ,tree n s x y z h=0→ |p 0-x| ≤ h→ |p 1-y| ≤ h→ |p 2-z| ≤ h→∑a∈range 7,wt s a ‖p-NX a‖ ≤ par s 30 := by
 induction n with
 --> ⊢ ∀ (x y z h : ℝ), tree 0 s x y z h = 0 → …
 | zero => intro x y z h t;rw [tree] at t;/-> x y z h : ℝ;  t : (if 0 = 0 then 1 else if ∑ a ∈ range 7, wc s a x y z h ≤ par s 30 then 0 else ∑ i ∈ range 8, tree (0 - 1) s (x + (↑(i / 4) - 1 / 2) * h) (y + (↑(i / 2 % 2) - 1 / 2) * h) (z + (↑(i % 2) - 1 / 2) * h) (h / 2)) = 0 -/ simp at t
 | succ n ih =>
  --> ih : ∀ (x y z h : ℝ), tree n s x y z h = 0 → |p.ofLp 0 - x| ≤ h → |p.ofLp 1 - y| ≤ h → |p.ofLp 2 - z| ≤ h → ∑ a ∈ range 7, wt s a ‖p - NX a‖ ≤ par s 30
  --> ⊢ ∀ (x y z h : ℝ), tree (n + 1) s x y z h = 0 → …
  intro x y z h t a b c
  --> x y z h : ℝ;  t : tree (n + 1) s x y z h = 0;  a : |p.ofLp 0 - x| ≤ h;  b : |p.ofLp 1 - y| ≤ h
  --> c : |p.ofLp 2 - z| ≤ h
  rw [tree] at t
  --> t : (if n + 1 = 0 then 1 else if ∑ a ∈ range 7, wc s a x y z h ≤ par s 30 then 0 else ∑ i ∈ range 8, tree (n + 1 - 1) s (x + (↑(i / 4) - 1 / 2) * h) (y + (↑(i / 2 % 2) - 1 / 2) * h) (z + (↑(i % 2) - 1 / 2) * h) (h / 2)) = 0
  simp only [Nat.add_one_ne_zero,if_false,dite_false] at t
  --> t : (if … then 0 else …) = 0
  split_ifs at t with g
  --> g : ∑ a ∈ range 7, wc s a x y z h ≤ par s 30;  t : 0 = 0
  · refine le_trans (sum_le_sum fun i hi=>?_) g
    --> i : ℕ;  hi : i ∈ range 7  ⊢ wt s i ‖p - NX i‖ ≤ wc s i x y z h
    have d:‖p-!₂[x,y,z]‖ ≤ 1.733*h:=by
     have:0 ≤ h:=(abs_nonneg _).trans a
     rw [nr,sqrt_le_left (by positivity)]
     --> ⊢ (p.ofLp 0 - !₂[x, y, z].ofLp 0) ^ 2 + (p.ofLp 1 - !₂[x, y, z].ofLp 1) ^ 2 + (p.ofLp 2 - !₂[x, y, z].ofLp 2) ^ 2 ≤ (1.733 * h) ^ 2
     change (p 0-x)^2+(p 1-y)^2+(p 2-z)^2 ≤ _
     --> ⊢ (p.ofLp 0 - x) ^ 2 + (p.ofLp 1 - y) ^ 2 + (p.ofLp 2 - z) ^ 2 ≤ (1.733 * h) ^ 2
     have f {u:ℝ} (j:|u| ≤ h):u^2 ≤ h^2:=sq_le_sq' (abs_le.1 j).1 (abs_le.1 j).2
     nlinarith only [f a,f b,f c,sq_nonneg h]
    have e:=abs_le.1 (abs_norm_sub_norm_le (p-NX i) (!₂[x,y,z]-NX i))
    --> e : -‖p - NX i - (!₂[x, y, z] - NX i)‖ ≤ ‖p - NX i‖ - ‖!₂[x, y, z] - NX i‖ ∧ ‖p - NX i‖ - ‖!₂[x, y, z] - NX i‖ ≤ ‖p - NX i - (!₂[x, y, z] - NX i)‖
    have j:‖!₂[x,y,z]-NX i‖=√((x-XX i 0)^2+(y-XX i 1)^2+(z-XX i 2)^2):=nr _ _
    rw [sub_sub_sub_cancel_right,j] at e
    --> e : -‖p - !₂[x, y, z]‖ ≤ ‖p - NX i‖ - √((x - XX i 0) ^ 2 + (y - XX i 1) ^ 2 + (z - XX i 2) ^ 2) ∧ ‖p - NX i‖ - √((x - XX i 0) ^ 2 + (y - XX i 1) ^ 2 + (z - XX i 2) ^ 2) ≤ ‖p - !₂[x, y, z]‖
    exact wle F hs (mem_range.1 hi) (le_max_left _ _) (max_le (norm_nonneg _) (by linarith [e.1])) (by linarith [e.2])
  --> g : ¬∑ a ∈ range 7, wc s a x y z h ≤ par s 30
  --> t : ∑ i ∈ range 8, tree (n + 1 - 1) s (x + (↑(i / 4) - 1 / 2) * h) (y + (↑(i / 2 % 2) - 1 / 2) * h) (z + (↑(i % 2) - 1 / 2) * h) (h / 2) = 0
  · have f {u v:ℝ} (j:|u-v| ≤ h):∃i∈range 2,|u-(v+((i:ℕ)-1/2)*h)| ≤ h/2:=by
     rw [abs_le] at j
     --> j : -h ≤ u - v ∧ u - v ≤ h
     rcases le_total u v with k|k
     --> k : u ≤ v
     · refine ⟨0,by simp,abs_le.2 ⟨?_,?_⟩⟩ <;> push_cast <;> linarith
     --> k : v ≤ u
     · refine ⟨1,by simp,abs_le.2 ⟨?_,?_⟩⟩ <;> push_cast <;> linarith
    obtain ⟨i,hi,a⟩:=f a
    --> i : ℕ;  hi : i ∈ range 2;  a : |p.ofLp 0 - (x + (↑i - 1 / 2) * h)| ≤ h / 2
    obtain ⟨j,hj,b⟩:=f b
    --> j : ℕ;  hj : j ∈ range 2;  b : |p.ofLp 1 - (y + (↑j - 1 / 2) * h)| ≤ h / 2
    obtain ⟨k,hk,c⟩:=f c
    --> k : ℕ;  hk : k ∈ range 2;  c : |p.ofLp 2 - (z + (↑k - 1 / 2) * h)| ≤ h / 2
    simp only [sum_eq_zero_iff] at t
    --> t : ∀ i ∈ range 8, … = 0
    rw [mem_range] at hi hj hk
    --> hi : i < 2;  hj : j < 2;  hk : k < 2
    have t:=t (4*i+2*j+k) (mem_range.2 (by omega))
    --> t : tree (n + 1 - 1) s (x + (↑((4 * i + 2 * j + k) / 4) - 1 / 2) * h) (y + (↑((4 * i + 2 * j + k) / 2 % 2) - 1 / 2) * h) (z + (↑((4 * i + 2 * j + k) % 2) - 1 / 2) * h) (h / 2) = 0
    rw [show (4*i+2*j+k)/4=i by omega,show (4*i+2*j+k)/2%2=j by omega,show (4*i+2*j+k)%2=k by omega] at t
    --> t : tree (n + 1 - 1) s (x + (↑i - 1 / 2) * h) (y + (↑j - 1 / 2) * h) (z + (↑k - 1 / 2) * h) (h / 2) = 0
    exact ih _ _ _ _ t a b c
lemma allp (F:I.Facts) {s} (hs:s<2) (p:Space):∑a∈range 7,wt s a ‖p-NX a‖ ≤ par s 30 := by
 obtain ⟨-,L,e,t⟩:=F.2.1 s hs
 --> L : 0 ≤ par s 29;  e : 7e-3 < par s 30;  t : tree 34 s 0 0 0 8192 = 0
 by_cases h:∀k,|p k-0| ≤ 8192
 --> h : ∀ (k : Fin 3), |p.ofLp k - 0| ≤ 8192
 · exact tre F hs p _ _ _ _ _ t (h 0) (h 1) (h 2)
 --> h : ¬∀ (k : Fin 3), |p.ofLp k - 0| ≤ 8192
 clear t
 simp only [not_forall,not_le,sub_zero] at h
 --> h : ∃ x, 8192 < |p.ofLp x|
 obtain ⟨k,h⟩:=h
 --> k : Fin 3;  h : 8192 < |p.ofLp k|
 refine (sum_le_sum (g:=fun _=>(0.001:ℝ)) fun a ha=>?_).trans (by simp;/-> ⊢ 7 * 1e-3 ≤ par s 30 -/ linarith)
 --> a : ℕ;  ha : a ∈ range 7  ⊢ wt s a ‖p - NX a‖ ≤ 1e-3
 obtain ⟨-,-,-,-,q,-,R,z,x,-⟩:=F.1 s hs a (mem_range.1 ha)
 --> q : 0 ≤ par s (14 + a);  R : RR s a < 9;  z : ZZ a < 5;  x : ∀ k < 3, |XX a k| < 9
 have j:NX a k=XX a k:=by fin_cases k <;> rfl
 have m:|p k-NX a k| ≤ ‖p-NX a‖:=PiLp.norm_apply_le (p-NX a) k
 rw [j] at m
 --> m : |p.ofLp k - XX a ↑k| ≤ ‖p - NX a‖
 have r:8000<‖p-NX a‖:=by linarith [x k k.2,abs_sub_abs_le_abs_sub (p k) (XX a k)]
 have:0 ≤ softCoulomb (mu s a) ‖p-NX a‖:=by apply softCoulomb_nonneg;exact mu0 s a
 refine (sub_le_self _ (by positivity)).trans ?_
 --> ⊢ ww (ZZ a) (cc s a) (kk s a) (RR s a) ‖p - NX a‖ ≤ 1e-3
 rw [ww,if_neg (by linarith),div_le_iff₀] <;> linarith
end

-- Module B
section
open QM Numerics Finset Real
noncomputable def cut (k R:ℝ) (c x:Space):=cos (k*min ‖x-c‖ R)
@[fun_prop] lemma cutT (k R c):Tempered (cut k R c):=by unfold cut;/-> ⊢ Tempered fun x => cos (k * min ‖x - c‖ R) -/ fun_prop
noncomputable def ind (R:ℝ) (c x:Space):ℝ:=if ‖x-c‖<R then 1 else 0
@[fun_prop] lemma indS (R c):Slow (ind R c):=
 Slow.of_bounded (Measurable.ite (measurableSet_lt (by fun_prop) (by fun_prop)) measurable_const measurable_const) 1 (by intro x;unfold ind;/-> x : Space  ⊢ |if ‖x - c‖ < R then 1 else 0| ≤ 1 -/ split_ifs <;> simp)
lemma cutg {k R:ℝ} (kr:k*R=π/2) (c:Space) {u:Space→ℝ} (hu:Test u):∀ᵐ x,∑j,pd (unit j) (fun y=>cut k R c y*u y) x^2 ≤ ind R c x*(∑j,pd (unit j) u x^2+k^2*u x^2):=by
 filter_upwards [volume.ae_ne c,measure_eq_zero_iff_ae_notMem.1 (Measure.addHaar_sphere volume c R)] with x h g
 --> x : Space;  h : x ≠ c;  g : x ∉ Metric.sphere c R
 rw [mem_sphere_iff_norm] at g
 --> g : ¬‖x - c‖ = R
 have dn:DifferentiableAt ℝ (fun y:Space=>‖y-c‖) x:=DifferentiableAt.norm ℝ (by fun_prop) (sub_ne_zero.2 h)
 rcases lt_or_gt_of_ne g with g|g
 --> g : ‖x - c‖ < R
 · have e:(fun y=>cut k R c y*u y)=ᶠ[nhds x] fun y=>cos (k*‖y-c‖)*u y:=by
    filter_upwards [dn.continuousAt.eventually (gt_mem_nhds g)] with y h
    --> y : Space;  h : ‖y - c‖ < R  ⊢ cut k R c y * u y = cos (k * ‖y - c‖) * u y
    rw [cut,min_eq_left h.le]
   have b j:pd (unit j) (fun y=>cut k R c y*u y) x^2 ≤ pd (unit j) u x^2+k^2*u x^2*((x j-c j)/‖x-c‖)^2:=by
    rw [pd,e.fderiv_eq,←pd,pd_mul (dn.const_mul k).cos (hu.smooth.differentiable (by simp) x),pd_comp (f:=fun y:Space=>‖y-c‖) (p:=fun r=>cos (k*r)) ((hasDerivAt_id' _).const_mul k).cos dn,pd_norm j h]
    --> ⊢ (-sin (k * ‖x - c‖) * (k * 1) * ((x.ofLp j - c.ofLp j) / ‖x - c‖) * u x + cos (k * ‖x - c‖) * pd (unit j) u x) ^ 2 ≤ …
    have f (s c p n:ℝ) (h:s^2+c^2=1):(-s*(k*1)*n*u x+c*p)^2 ≤ p^2+k^2*u x^2*n^2:=by
     linear_combination sq_nonneg (c*k*n*u x+s*p)+(p^2+k^2*u x^2*n^2)*h
    exact f _ _ _ _ (sin_sq_add_cos_sq _)
   refine (sum_le_sum fun j _=>b j).trans ?_
   --> ⊢ ∑ i, (pd (unit i) u x ^ 2 + k ^ 2 * u x ^ 2 * ((x.ofLp i - c.ofLp i) / ‖x - c‖) ^ 2) ≤ …
   have n:∑j,(x j-c j)^2=‖x-c‖^2:=by simp [EuclideanSpace.norm_sq_eq]
   simp [ind,g,sum_add_distrib,←mul_sum,div_pow,←sum_div,n,sub_ne_zero.2 h]
 --> g : R < ‖x - c‖
 · have e:(fun y=>cut k R c y*u y)=ᶠ[nhds x] fun _=>0:=by
    filter_upwards [dn.continuousAt.eventually (lt_mem_nhds g)] with y h
    --> y : Space;  h : R < ‖y - c‖  ⊢ cut k R c y * u y = 0
    simp [cut,min_eq_right h.le,kr]
   --> e : (fun y => cut k R c y * u y) =ᶠ[nhds x] fun x => 0
   simp [pd,e.fderiv_eq,ind,g.not_gt]
noncomputable def loc (Z t k R:ℝ) (c:Space) (u:Space→ℝ) (x:Space):=ind R c x*(∑j,pd (unit j) u x^2+k^2*u x^2)/2+(Z^2*(4-3*t)/8-Z/‖x-c‖)*(cut k R c x*u x)^2
lemma locI (Z t k R c) {u} (h:Test u):Integrable (loc Z t k R c u):=by unfold loc;/-> ⊢ Integrable (fun x => ind R c x * (∑ j, pd (unit j) u x ^ 2 + k ^ 2 * u x ^ 2) / 2 + (Z ^ 2 * (4 - 3 * t) / 8 - Z / ‖x - c‖) * (cut k R c x * u x) ^ 2) volume -/ fun_prop
lemma atom {Z t k R:ℝ} (z:0<Z) (t0:0 ≤ t) (t1:t ≤ 1) (kr:k*R=π/2) (c:Space) {u} (hu:Test u):
 0 ≤ (∫x,loc Z t k R c u x)+t*(3*Z^5/(8*π))*(∫x,exp (-Z*‖x-c‖)*cut k R c x*u x)^2:=by
 have T:Trial fun x=>cut k R c x*u x:=by fun_prop
 have h:=T.le_form₁ (v:=fun x=> -Z/‖x-c‖) (s:=range 1) (u:=fun _ x=>exp (-Z*‖x-c‖)) (c:=fun _=>t*(3*Z^5/(8*π))) (e:= -(Z^2*(4-3*t)/8)) (by fun_prop) (by intros;fun_prop (disch:=positivity)) (by
  --> ⊢ ∀ (g : Space → ℝ), Test g → (-(Z ^ 2 * (4 - 3 * t) / 8) * ∫ (x : Space), g x ^ 2) - ∑ a ∈ range 1, t * (3 * Z ^ 5 / (8 * π)) * (∫ (x : Space), rexp (-Z * ‖x - c‖) * g x) ^ 2 ≤ form₁ (fun x => -Z / ‖x - c‖) g g
  intro g hg
  --> g : Space → ℝ;  hg : Test g
  have a:=hydrogen_gap z c hg
  --> a : (-Z ^ 2 / 8 * ∫ (x : Space), g x ^ 2) - 3 * Z ^ 5 / (8 * π) * (∫ (x : Space), rexp (-Z * ‖x - c‖) * g x) ^ 2 ≤ form₁ (fun x => -Z / ‖x - c‖) g g
  have b:=hydrogen_shells z c 0 hg
  --> b : (bohrLevel Z 0 * ∫ (x : Space), g x ^ 2) - ∑ q ∈ hydrogenShells 0, (bohrLevel Z 0 - bohrLevel Z (q.2.2 + q.1)) * (∫ (x : Space), hydrogenState Z q (x - c) * g x) ^ 2 ≤ form₁ (fun x => -Z / ‖x - c‖) g g
  rw [sum_hydrogenShells,sum_range_zero,bohrLevel] at b
  --> b : (-(Z / (↑0 + 1)) ^ 2 / 2 * ∫ (x : Space), g x ^ 2) - 0 ≤ form₁ (fun x => -Z / ‖x - c‖) g g
  rw [sum_range_one]
  --> ⊢ … - … ≤ form₁ (fun x => -Z / ‖x - c‖) g g
  have:=sub_nonneg.2 t1
  --> this : 0 ≤ 1 - t
  push_cast at b
  --> b : (-(Z / (0 + 1)) ^ 2 / 2 * ∫ (x : Space), g x ^ 2) - 0 ≤ form₁ (fun x => -Z / ‖x - c‖) g g
  linear_combination t*a+(1-t)*b)
 --> h : (-(Z ^ 2 * (4 - 3 * t) / 8) * ∫ (x : Space), (cut k R c x * u x) ^ 2) - ∑ a ∈ range 1, t * (3 * Z ^ 5 / (8 * π)) * (∫ (x : Space), rexp (-Z * ‖x - c‖) * (cut k R c x * u x)) ^ 2 ≤ form₁ (fun x => -Z / ‖x - c‖) (fun x => cut k R c x * u x) fun x => cut k R c x * u x
 have g:form₁ (fun x=> -Z/‖x-c‖) (fun x=>cut k R c x*u x) (fun x=>cut k R c x*u x)+Z^2*(4-3*t)/8*(∫x,(cut k R c x*u x)^2) ≤ ∫x,loc Z t k R c u x:=by
  rw [form₁,←integral_const_mul,←integral_add (by fun_prop) (by fun_prop)]
  --> ⊢ ∫ (a : Space), ∑ k_1, pd (unit k_1) (fun x => cut k R c x * u x) a * pd (unit k_1) (fun x => cut k R c x * u x) a / 2 + -Z / ‖a - c‖ * (cut k R c a * u a * (cut k R c a * u a)) + Z ^ 2 * (4 - 3 * t) / 8 * (cut k R c a * u a) ^ 2 ≤ ∫ (x : Space), loc Z t k R c u x
  apply integral_mono_ae (by fun_prop) (locI _ _ _ _ _ hu)
  --> ⊢ (fun x => ∑ k_1, pd (unit k_1) (fun x => cut k R c x * u x) x * pd (unit k_1) (fun x => cut k R c x * u x) x / 2 + -Z / ‖x - c‖ * (cut k R c x * u x * (cut k R c x * u x)) + Z ^ 2 * (4 - 3 * t) / 8 * (cut k R c x * u x) ^ 2) ≤ᵐ[volume] loc Z t k R c u
  filter_upwards [cutg kr c hu] with x h
  --> x : Space
  --> h : ∑ j, pd (unit j) (fun y => cut k R c y * u y) x ^ 2 ≤ ind R c x * (∑ j, pd (unit j) u x ^ 2 + k ^ 2 * u x ^ 2)
  --> ⊢ … ≤ loc Z t k R c u x
  simp only [loc,←sq,←sum_div]
  --> ⊢ (∑ i, pd (unit i) (fun x => cut k R c x * u x) x ^ 2) / 2 + -Z / ‖x - c‖ * (cut k R c x * u x) ^ 2 + … ≤ ind R c x * (∑ j, pd (unit j) u x ^ 2 + k ^ 2 * u x ^ 2) / 2 + (Z ^ 2 * (4 - 3 * t) / 8 - Z / ‖x - c‖) * (cut k R c x * u x) ^ 2
  linear_combination h/2
 simp only [sum_range_one,mul_assoc] at h ⊢
 --> h : … - t * (3 * Z ^ 5 / (8 * π) * …) ≤ …
 --> ⊢ 0 ≤ (∫ (x : Space), loc Z t k R c u x) + t * (3 * Z ^ 5 / (8 * π) * (∫ (x : Space), rexp (-Z * ‖x - c‖) * (cut k R c x * u x)) ^ 2)
 linarith
lemma cosb {y:ℝ} (h:0 ≤ y):cos y^2 ≤ 1-y^2+y^4/3:=by
 by_cases g:3 ≤ y^2
 --> g : 3 ≤ y ^ 2
 · nlinarith [cos_sq_le_one y]
 --> g : ¬3 ≤ y ^ 2
 have a:y-y^3/6 ≤ sin y:=sin_ge_sub_cube h
 have b:=pow_le_pow_left₀ (by nlinarith) a 2
 --> b : (y - y ^ 3 / 6) ^ 2 ≤ sin y ^ 2
 nlinarith [sin_sq_add_cos_sq y,sq_nonneg (y^3)]
lemma mom {Z:ℝ} (z:0<Z) (c:Space) (n:ℕ):∫x:Space,‖x-c‖^n*exp (-Z*‖x-c‖)^2=4*π*(n+2).factorial/(2*Z)^(n+3):=by
 rw [integral_sub_right_eq_self (fun x:Space=>‖x‖^n*exp (-Z*‖x‖)^2),integral_fun_norm_addHaar volume (fun r=>r^n*exp (-Z*r)^2)]
 --> ⊢ Module.finrank ℝ Space • volume.real (Metric.ball 0 1) • ∫ (y : ℝ) in Set.Ioi 0, y ^ (Module.finrank ℝ Space - 1) • (y ^ n * rexp (-Z * y) ^ 2) = …
 have h:=integral_rpow_mul_exp_neg_mul_Ioi (a:=(n+2:ℕ)+1) (r:=2*Z) (by positivity) (by positivity)
 --> h : ∫ (t : ℝ) in Set.Ioi 0, t ^ (↑(n + 2) + 1 - 1) * rexp (-(2 * Z * t)) = (1 / (2 * Z)) ^ (↑(n + 2) + 1) * Gamma (↑(n + 2) + 1)
 rw [Real.Gamma_nat_eq_factorial,add_sub_cancel_right,←Nat.cast_succ] at h
 --> h : ∫ (t : ℝ) in Set.Ioi 0, t ^ ↑(n + 2) * rexp (-(2 * Z * t)) = (1 / (2 * Z)) ^ ↑(n + 2).succ * ↑(n + 2).factorial
 simp only [rpow_natCast] at h
 --> h : ∫ (t : ℝ) in Set.Ioi 0, t ^ (n + 2) * rexp (-(2 * Z * t)) = (1 / (2 * Z)) ^ (n + 2).succ * ↑(n + 2).factorial
 have e (r:ℝ):r^2*(r^n*exp (-(Z*r))^2)=r^(n+2)*exp (-(2*Z*r)):=by rw [sq (exp _),←exp_add];/-> ⊢ r ^ 2 * (r ^ n * rexp (-(Z * r) + -(Z * r))) = r ^ (n + 2) * rexp (-(2 * Z * r)) -/ ring_nf
 simp [e,h,Measure.real]
 --> ⊢ 3 * ((ENNReal.ofReal (π * 4 / 3)).toReal * ((Z⁻¹ * 2⁻¹) ^ (n + 2 + 1) * ↑(n + 2).factorial)) = …
 rw [ENNReal.toReal_ofReal (by positivity)];ring_nf;/-> ⊢ π * Z⁻¹ ^ 3 * Z⁻¹ ^ n * ↑(2 + n).factorial * (1 / 2) ^ n * (1 / 2) = π * Z⁻¹ ^ 3 * Z⁻¹ ^ n * ↑(2 + n).factorial * 2⁻¹ ^ n * (1 / 2) -/ norm_num
lemma nb {Z k R:ℝ} (z:0<Z) (k0:0 ≤ k) (kr:k*R=π/2) (c:Space):∫x,(exp (-Z*‖x-c‖)*cut k R c x)^2 ≤ π*(1/Z^3-3*k^2/Z^5+15/2*k^4/Z^7):=by
 let f (n:ℕ) (x:Space):=‖x-c‖^n*exp (-Z*‖x-c‖)^2
 have i n:Integrable (f n):=by unfold f;/-> ⊢ Integrable (fun x => ‖x - c‖ ^ n * rexp (-Z * ‖x - c‖) ^ 2) volume -/ fun_prop (disch:=positivity)
 trans ∫x,f 0 x-k^2*f 2 x+k^4/3*f 4 x
 --> ⊢ … ≤ ∫ (x : Space), f 0 x - k ^ 2 * f 2 x + k ^ 4 / 3 * f 4 x
 · refine integral_mono (by fun_prop (disch:=positivity)) (((i 0).sub ((i 2).const_mul _)).add ((i 4).const_mul _)) fun x=>?_
   --> x : Space  ⊢ (rexp (-Z * ‖x - c‖) * cut k R c x) ^ 2 ≤ f 0 x - k ^ 2 * f 2 x + k ^ 4 / 3 * f 4 x
   have h:cut k R c x^2 ≤ 1-(k*‖x-c‖)^2+(k*‖x-c‖)^4/3:=by
    refine le_trans ?_ (cosb (by positivity))
    --> ⊢ cut k R c x ^ 2 ≤ cos (k * ‖x - c‖) ^ 2
    rcases le_total ‖x-c‖ R with h|h <;> simp [cut,h,kr,sq_nonneg]
   simp only [f]
   --> ⊢ … ≤ ‖x - c‖ ^ 0 * rexp (-Z * ‖x - c‖) ^ 2 - k ^ 2 * (‖x - c‖ ^ 2 * rexp (-Z * ‖x - c‖) ^ 2) + k ^ 4 / 3 * (‖x - c‖ ^ 4 * rexp (-Z * ‖x - c‖) ^ 2)
   linear_combination exp (-Z*‖x-c‖)^2*h
 --> ⊢ ∫ (x : Space), f 0 x - k ^ 2 * f 2 x + k ^ 4 / 3 * f 4 x ≤ …
 · rw [integral_add (by exact (i 0).sub ((i 2).const_mul _)) ((i 4).const_mul _),integral_sub (i 0) ((i 2).const_mul _)]
   --> ⊢ ((∫ (a : Space), f 0 a) - ∫ (a : Space), k ^ 2 * f 2 a) + ∫ (a : Space), k ^ 4 / 3 * f 4 a ≤ …
   simp only [integral_const_mul,f,mom z]
   --> ⊢ 4 * π * ↑(0 + 2).factorial / (2 * Z) ^ (0 + 3) - k ^ 2 * (4 * π * ↑(2 + 2).factorial / (2 * Z) ^ (2 + 3)) + k ^ 4 / 3 * (4 * π * ↑(4 + 2).factorial / (2 * Z) ^ (4 + 3)) ≤ …
   apply le_of_eq;norm_num [Nat.factorial];/-> ⊢ 4 * π * 2 / (2 * Z) ^ 3 - k ^ 2 * (4 * π * 24 / (2 * Z) ^ 5) + k ^ 4 / 3 * (4 * π * 720 / (2 * Z) ^ 7) = π * ((Z ^ 3)⁻¹ - 3 * k ^ 2 / Z ^ 5 + 15 / 2 * k ^ 4 / Z ^ 7) -/ ring
@[fun_prop] lemma softC (m:ℝ):Continuous (softCoulomb m):=by unfold softCoulomb;fun_prop
end

-- Module Main
theorem Facts.I (h : _root_.Facts) : I.Facts :=
  ⟨h.1, h.2.1, h.2.2.1, h.2.2.2.1, h.2.2.2.2.1, h.2.2.2.2.2.1, trivial⟩
section
open QM Numerics Finset Real
noncomputable def ph (s:ℕ) (x:Space):=∑a∈range 7,par s (14+a)*softCoulomb (mu s a) ‖x-NX a‖
noncomputable def vn (x:Space):=∑a∈range 7,ZZ a/‖x-NX a‖
lemma phS (s):Slow (ph s):=by
 have h a:Slow fun x:Space=>softCoulomb (mu s a) ‖x-NX a‖:=Slow.of_bounded (by fun_prop) _ fun _=>abs_softCoulomb_le (mu0 s a) _
 exact Slow.sum _ fun a _=>Slow.mul (by fun_prop) (h a)
lemma phN (s) (i:Fin 19):Slow fun x:Config 19=>ph s (x i):=by
 have h a:Slow fun x:Config 19=>softCoulomb (mu s a) ‖x i-NX a‖:=Slow.of_bounded (by fun_prop) _ fun _=>abs_softCoulomb_le (mu0 s a) _
 exact Slow.sum _ fun a _=>Slow.mul (by fun_prop) (h a)
noncomputable def ve (s:ℕ) (x:Space):=par s 29*ph s x-vn x
lemma veW (s):Weight (ve s):=by have:=phS s;unfold ve vn;/-> this : Slow (ph s)  ⊢ Weight fun x => par s 29 * ph s x - ∑ a ∈ range 7, ZZ a / ‖x - NX a‖ -/ fun_prop
noncomputable def orb (s a:ℕ) (x:Space):=exp (-ZZ a*‖x-NX a‖)*cut (kk s a) (RR s a) (NX a) x
lemma kR (F:I.Facts) {s a} (hs:s<2) (h:a∈range 7):kk s a*RR s a=π/2:=div_mul_cancel₀ _ (F.1 s hs a (mem_range.1 h)).2.1.ne'
lemma oneb (F:I.Facts) {s} (hs:s<2) (u) (hu:Test u): -par s 30*∫x,u x^2 ≤ form₁ (ve s) u u+∑a∈range 7,par s (7+a)*(3*ZZ a^5/(8*π))*(∫x,orb s a x*u x)^2:=by
 have h:=sum_nonneg fun a (ha:a∈range 7)=>have f:=F.1 s hs a (mem_range.1 ha);atom f.1 f.2.2.1 f.2.2.2.1 (kR F hs ha) (NX a) hu
 --> h : 0 ≤ ∑ i ∈ range 7, ((∫ (x : Space), loc (ZZ i) (par s (7 + i)) (kk s i) (RR s i) (NX i) u x) + par s (7 + i) * (3 * ZZ i ^ 5 / (8 * π)) * (∫ (x : Space), rexp (-ZZ i * ‖x - NX i‖) * cut (kk s i) (RR s i) (NX i) x * u x) ^ 2)
 have W:=veW s
 --> W : Weight (ve s)
 have g:∑a∈range 7,∫x,loc (ZZ a) (par s (7+a)) (kk s a) (RR s a) (NX a) u x ≤ form₁ (ve s) u u+par s 30*∫x,u x^2:=by
  rw [←integral_finsetSum _ fun _ _=>locI _ _ _ _ _ hu,form₁,←integral_const_mul,←integral_add (by fun_prop) (by fun_prop)]
  --> ⊢ ∫ (a : Space), ∑ i ∈ range 7, loc (ZZ i) (par s (7 + i)) (kk s i) (RR s i) (NX i) u a ≤ ∫ (a : Space), ∑ k, pd (unit k) u a * pd (unit k) u a / 2 + ve s a * (u a * u a) + par s 30 * u a ^ 2
  refine integral_mono (integrable_finsetSum _ fun _ _=>locI _ _ _ _ _ hu) (by fun_prop) fun x=>?_
  --> x : Space
  --> ⊢ ∑ i ∈ range 7, loc (ZZ i) (par s (7 + i)) (kk s i) (RR s i) (NX i) u x ≤ ∑ k, pd (unit k) u x * pd (unit k) u x / 2 + ve s x * (u x * u x) + par s 30 * u x ^ 2
  have e a (ha:a∈range 7):loc (ZZ a) (par s (7+a)) (kk s a) (RR s a) (NX a) u x=ind (RR s a) (NX a) x*((∑j,pd (unit j) u x^2)/2)+(wt s a ‖x-NX a‖+par s 29*(par s (14+a)*softCoulomb (mu s a) ‖x-NX a‖)-ZZ a/‖x-NX a‖)*u x^2:=by
   unfold loc ind wt ww cut cc
   split_ifs with j
   --> j : ‖x - NX a‖ < RR s a  ⊢ (long)
   · rw [min_eq_left j.le,sin_sq];ring
   --> j : ¬‖x - NX a‖ < RR s a
   --> ⊢ 0 * (∑ j, pd (unit j) u x ^ 2 + kk s a ^ 2 * u x ^ 2) / 2 + (ZZ a ^ 2 * (4 - 3 * par s (7 + a)) / 8 - ZZ a / ‖x - NX a‖) * (cos (kk s a * min ‖x - NX a‖ (RR s a)) * u x) ^ 2 = 0 * ((∑ j, pd (unit j) u x ^ 2) / 2) + (ZZ a / ‖x - NX a‖ - … + par s 29 * (par s (14 + a) * softCoulomb (mu s a) ‖x - NX a‖) - ZZ a / ‖x - NX a‖) * u x ^ 2
   · rw [min_eq_right (not_lt.1 j),kR F hs ha,cos_pi_div_two];/-> ⊢ … + … * (0 * u x) ^ 2 = … -/ ring
  have i:∑a∈range 7,ind (RR s a) (NX a) x ≤ 1:=by
   simp only [ind,sum_boole,Nat.cast_le_one,card_le_one,mem_filter,mem_range]
   --> ⊢ ∀ (a : ℕ), a < 7 ∧ ‖x - NX a‖ < RR s a → ∀ (b : ℕ), b < 7 ∧ ‖x - NX b‖ < RR s b → a = b
   intro a ha b hb
   --> a : ℕ;  ha : a < 7 ∧ ‖x - NX a‖ < RR s a;  b : ℕ;  hb : b < 7 ∧ ‖x - NX b‖ < RR s b
   refine ((F.1 s hs a ha.1).2.2.2.2.2.2.2.2.2 b hb.1).resolve_right ?_
   --> ⊢ ¬RR s a + RR s b < dd a b
   have:=dist_triangle_left (NX a) (NX b) x
   --> this : dist (NX a) (NX b) ≤ dist x (NX a) + dist x (NX b)
   simp only [dist_eq_norm,nd] at this
   --> this : dd a b ≤ ‖x - NX a‖ + ‖x - NX b‖
   linarith [ha.2,hb.2]
  beta_reduce
  rw [sum_congr rfl e]
  --> ⊢ ∑ x_1 ∈ range 7, (ind (RR s x_1) (NX x_1) x * ((∑ j, pd (unit j) u x ^ 2) / 2) + (wt s x_1 ‖x - NX x_1‖ + par s 29 * (par s (14 + x_1) * softCoulomb (mu s x_1) ‖x - NX x_1‖) - ZZ x_1 / ‖x - NX x_1‖) * u x ^ 2) ≤ …
  simp only [sum_add_distrib,←sum_mul,sum_sub_distrib,←mul_sum,ve,vn,ph,←sq,←sum_div]
  linear_combination ((∑j,pd (unit j) u x^2)/2)*i+u x^2*allp F hs x
 rw [sum_add_distrib] at h
 --> h : 0 ≤ (∑ x ∈ range 7, ∫ (x_1 : Space), loc (ZZ x) (par s (7 + x)) (kk s x) (RR s x) (NX x) u x_1) + ∑ x ∈ range 7, par s (7 + x) * (3 * ZZ x ^ 5 / (8 * π)) * (∫ (x_1 : Space), rexp (-ZZ x * ‖x_1 - NX x‖) * cut (kk s x) (RR s x) (NX x) x_1 * u x_1) ^ 2
 unfold orb;/-> ⊢ -par s 30 * ∫ (x : Space), u x ^ 2 ≤ form₁ (ve s) u u + ∑ a ∈ range 7, … * (∫ (x : Space), rexp (-ZZ a * ‖x - NX a‖) * cut (kk s a) (RR s a) (NX a) x * u x) ^ 2 -/ linarith
set_option maxHeartbeats 1500000 in
lemma many (F:I.Facts) {s} (hs:s<2) {ψ} (h:(molecule 19 10 nuclei).IsState ψ):nuclearRepulsion nuclei ≤ (molecule 19 10 nuclei).energy ψ+tot s+(par s 29-1)*mean (pairSum fun r=>1/r) ψ:=by
 have T:Test ψ:=⟨h.1,h.2.1⟩
 have f a (ha:a∈range 7):=F.1 s hs a (mem_range.1 ha)
 --> f : ∀ a ∈ range 7, 0 < ZZ a ∧ 0 < RR s a ∧ 0 ≤ par s (7 + a) ∧ par s (7 + a) ≤ 1 ∧ 0 ≤ par s (14 + a) ∧ 0 < par s (21 + a) ∧ RR s a < 9 ∧ ZZ a < 5 ∧ (∀ k < 3, |XX a k| < 9) ∧ ∀ b < 7, a = b ∨ RR s a + RR s b < dd a b
 have a n:=filling_squares (up:=10) n (by omega) h.2.2.1 T (veW s) (fun a ha=>by have:=(f a ha).1;unfold orb;fun_prop (disch:=positivity)) (fun a ha=>by obtain ⟨z,_,t,-⟩:=f a ha;positivity) (oneb F hs)
 --> a : ∀ (n : ℕ), (↑(spinCount 19 10 n) * -par s 30 - ∑ a ∈ range 7, par s (7 + a) * (3 * ZZ a ^ 5 / (8 * π)) * ∫ (y : Space), orb s a y ^ 2) * ∫ (x : Config 19), ψ x ^ 2 ≤ ∑ i with spin 10 i = n, ((∫ (x : Config 19), gradSqOf i ψ x) / 2 + ∫ (x : Config 19), ve s (x i) * ψ x ^ 2)
 have b:=add_spins (a 0) (a 1)
 --> b : ((↑(spinCount 19 10 0) * -par s 30 - ∑ a ∈ range 7, par s (7 + a) * (3 * ZZ a ^ 5 / (8 * π)) * ∫ (y : Space), orb s a y ^ 2) * ∫ (x : Config 19), ψ x ^ 2) + (↑(spinCount 19 10 1) * -par s 30 - ∑ a ∈ range 7, par s (7 + a) * (3 * ZZ a ^ 5 / (8 * π)) * ∫ (y : Space), orb s a y ^ 2) * ∫ (x : Config 19), ψ x ^ 2 ≤ ∑ i, ((∫ (x : Config 19), gradSqOf i ψ x) / 2 + ∫ (x : Config 19), ve s (x i) * ψ x ^ 2)
 clear a
 rw [h.2.2.2,show spinCount 19 10 0=10 by simp [spinCount],show spinCount 19 10 1=9 by norm_num [spinCount]] at b
 --> b : (↑10 * -par s 30 - …) * 1 + (↑9 * -par s 30 - …) * 1 ≤ …
 have c:∑a∈range 7,par s (7+a)*(3*ZZ a^5/(8*π))*∫x,orb s a x^2 ≤ ∑a∈range 7,BB s a:=sum_le_sum fun a ha=>by
  --> a : ℕ;  ha : a ∈ range 7
  --> ⊢ par s (7 + a) * (3 * ZZ a ^ 5 / (8 * π)) * ∫ (x : Space), orb s a x ^ 2 ≤ BB s a
  obtain ⟨z,r,t,-⟩:=f a ha
  --> z : 0 < ZZ a;  r : 0 < RR s a;  t : 0 ≤ par s (7 + a)
  exact mul_le_mul_of_nonneg_left (nb z (by unfold kk;positivity) (kR F hs ha) _) (by positivity)
 have i (j:Fin 19):Integrable fun x:Config 19=>ve s (x j)*ψ x^2:=by
  have k (g:Config 19→ℝ) (hg:Slow g):Integrable fun x=>(par s 29*g x-vn (x j))*ψ x^2:=by unfold vn;/-> ⊢ Integrable (fun x => (par s 29 * g x - ∑ a ∈ range 7, ZZ a / ‖x j - NX a‖) * ψ x ^ 2) volume -/ fun_prop
  exact k _ (phN s j)
 have i2 j:Integrable fun x=>gradSqOf j ψ x/2:=by unfold gradSqOf;/-> ⊢ Integrable (fun x => (∑ k, pd (unitOf j k) ψ x ^ 2) / 2) volume -/ fun_prop
 have W:=(regular_molecule 19 10 nuclei).weight
 --> W : Weight (molecule 19 10 nuclei).potential
 have i3:Integrable fun x=>kinetic (molecule 19 10 nuclei).mass ψ x+(molecule 19 10 nuclei).potential x*ψ x^2:=by simp only [kinetic_eq,gradSqOf];/-> ⊢ Integrable (fun x => ∑ i, (∑ k, pd (unitOf i k) ψ x ^ 2) / (2 * (molecule 19 10 nuclei).mass i) + …) volume -/ fun_prop
 have i4:Integrable fun x=>(par s 29-1)*(pairSum (fun r=>1/r) x*ψ x^2):=by unfold pairSum;/-> ⊢ Integrable (fun x => (par s 29 - 1) * ((∑ i, ∑ j < i, (fun r => 1 / r) ‖x i - x j‖) * ψ x ^ 2)) volume -/ fun_prop
 have i5:Integrable fun x=>(par s 29*CC s-nuclearRepulsion nuclei)*ψ x^2:=by fun_prop
 have d:=integral_mono_ae (integrable_finsetSum univ fun j _=>(i2 j).add (i j)) ((i3.add i4).add i5) (by
  --> ⊢ (fun a => ∑ i, ((fun x => gradSqOf i ψ x / 2) + fun x => ve s (x i) * ψ x ^ 2) a) ≤ᵐ[volume] ((fun x => kinetic (molecule 19 10 nuclei).mass ψ x + (molecule 19 10 nuclei).potential x * ψ x ^ 2) + fun x => (par s 29 - 1) * (pairSum (fun r => 1 / r) x * ψ x ^ 2)) + fun x => (par s 29 * CC s - nuclearRepulsion nuclei) * ψ x ^ 2
  filter_upwards [ae_distinct] with x hx
  --> x : Config 19;  hx : ∀ (i j : Fin 19), i ≠ j → x i ≠ x j  ⊢ ∑ i, … x ≤ (… + …) x
  have o:=onsager_clouds x (w:=fun _=>par s 28) (fun _=>(F.2.1 s hs).1) (range 7) (fun a=>par s (14+a)) NX (v:=fun a=>par s (21+a)) (fun a ha=>(f a ha).2.2.2.2.2.1)
  --> o : ∑ i, (∑ a ∈ range 7, par s (14 + a) * softCoulomb (1 / √(par s 28 + par s (21 + a))) ‖x i - NX a‖ - 1 / √(2 * π * par s 28)) - (∑ a ∈ range 7, ∑ b ∈ range 7, par s (14 + a) * softCoulomb (1 / √(par s (21 + a) + par s (21 + b))) ‖NX a - NX b‖ * par s (14 + b)) / 2 ≤ ∑ i, ∑ j < i, softCoulomb (1 / √(par s 28 + par s 28)) ‖x i - x j‖
  have p:∑j,ph s (x j)-CC s ≤ pairSum (fun r=>1/r) x:=by
   refine le_trans (le_of_eq ?_) (o.trans (sum_le_sum fun j _=>sum_le_sum fun k hk=>softCoulomb_le _ (norm_pos_iff.2 (sub_ne_zero.2 (hx j k (mem_Iio.1 hk).ne')))))
   --> ⊢ ∑ j, ph s (x j) - CC s = ∑ i, (∑ a ∈ range 7, par s (14 + a) * softCoulomb (1 / √(par s 28 + par s (21 + a))) ‖x i - NX a‖ - 1 / √(2 * π * par s 28)) - (∑ a ∈ range 7, ∑ b ∈ range 7, par s (14 + a) * softCoulomb (1 / √(par s (21 + a) + par s (21 + b))) ‖NX a - NX b‖ * par s (14 + b)) / 2
   simp only [ph,CC,mu,sof,←softCoulomb_eq_boys,nd,sum_sub_distrib,sum_const,card_univ,Fintype.card_fin,nsmul_eq_mul]
   push_cast;ring
  have e:coulomb nuclei x=pairSum (fun r=>1/r) x-∑j,vn (x j):=by
   simp only [coulomb,nuc,sum_nucleiOf,sum_sub_distrib,pairSum,vn,NX]
  simp only [Pi.add_apply,kinetic_eq,molecule,e,mul_one,sum_add_distrib,←sum_mul,ve,sum_sub_distrib,←mul_sum]
  --> ⊢ ∑ x_1, gradSqOf x_1 ψ x / 2 + (par s 29 * ∑ i, ph s (x i) - ∑ x_1, vn (x x_1)) * ψ x ^ 2 ≤ ∑ x_1, gradSqOf x_1 ψ x / 2 + (pairSum (fun r => 1 / r) x - ∑ x_1, vn (x x_1) + nuclearRepulsion nuclei) * ψ x ^ 2 + … + …
  have L:=(F.2.1 s hs).2.1
  --> L : 0 ≤ par s 29
  linear_combination (par s 29*ψ x^2)*p)
 --> d : ∫ (x : Config 19), ∑ i, ((fun x => gradSqOf i ψ x / 2) + fun x => ve s (x i) * ψ x ^ 2) x ≤ ∫ (x : Config 19), (((fun x => kinetic (molecule 19 10 nuclei).mass ψ x + (molecule 19 10 nuclei).potential x * ψ x ^ 2) + fun x => (par s 29 - 1) * (pairSum (fun r => 1 / r) x * ψ x ^ 2)) + fun x => (par s 29 * CC s - nuclearRepulsion nuclei) * ψ x ^ 2) x
 rw [integral_finsetSum _ fun j _=>(i2 j).add (i j),integral_add' (i3.add i4) i5,integral_add' i3 i4] at d
 --> d : ∑ i, ∫ (a : Config 19), … a ≤ ((∫ (a : Fin 19 → Space), kinetic (molecule 19 10 nuclei).mass ψ a + (molecule 19 10 nuclei).potential a * ψ a ^ 2) + ∫ (a : Fin 19 → Space), (par s 29 - 1) * (pairSum (fun r => 1 / r) a * ψ a ^ 2)) + ∫ (a : Fin 19 → Space), … * ψ a ^ 2
 simp only [integral_add' (i2 _) (i _),integral_const_mul,integral_div,h.2.2.2] at d
 --> d : ∑ x, ((∫ (a : Config 19), gradSqOf x ψ a) / 2 + ∫ (x_1 : Config 19), ve s (x_1 x) * ψ x_1 ^ 2) ≤ (… + (par s 29 - 1) * ∫ (a : Fin 19 → Space), pairSum (fun r => 1 / r) a * ψ a ^ 2) + … * 1
 unfold tot mean Particles.energy
 --> ⊢ nuclearRepulsion nuclei ≤ (∫ (x : Fin 19 → Space), kinetic (molecule 19 10 nuclei).mass ψ x + (molecule 19 10 nuclei).potential x * ψ x ^ 2) + (19 * par s 30 + 2 * ∑ a ∈ range 7, BB s a + par s 29 * CC s) + (par s 29 - 1) * ∫ (x : Fin 19 → Space), pairSum (fun r => 1 / r) x * ψ x ^ 2
 push_cast at b
 --> b : (10 * -par s 30 - …) * 1 + (9 * -par s 30 - …) * 1 ≤ …
 linarith
theorem main : Facts → Claim (5.633) ∧ ¬Claim (81.0377) := by
 intro h
 --> h : Facts
 have F:=h.I
 --> F : I.Facts
 obtain ⟨a,b,c,d⟩:=F.2.2.2.2.2.1
 --> a : par 0 29 = 0;  b : 1 < par 1 29;  c : EU + tot 0 < 81.0377
 --> d : EU + tot 1 + (par 1 29 - 1) * 5.633 < 0
 have m:quantity∈Set.Icc 5.633 (EU+tot 0):=by
  apply (regular_molecule 19 10 nuclei).groundValue_mem
  --> ⊢ ∀ᶠ (ψ : Config 19 → ℝ) in nearGround (molecule 19 10 nuclei), mean (pairSum fun r => 1 / r) ψ ∈ Set.Icc 5.633 (EU + tot 0)
  filter_upwards [nearGround_state (hf F)] with ψ ⟨p,e⟩
  --> ψ : Config 19 → ℝ;  p : (molecule 19 10 nuclei).IsState ψ
  --> e : (molecule 19 10 nuclei).energy ψ < nuclearRepulsion nuclei + EU
  have x:=many F (s:=0) (by omega) p
  --> x : nuclearRepulsion nuclei ≤ (molecule 19 10 nuclei).energy ψ + tot 0 + (par 0 29 - 1) * mean (pairSum fun r => 1 / r) ψ
  have y:=many F (s:=1) (by omega) p
  --> y : nuclearRepulsion nuclei ≤ (molecule 19 10 nuclei).energy ψ + tot 1 + (par 1 29 - 1) * mean (pairSum fun r => 1 / r) ψ
  rw [a] at x
  --> x : nuclearRepulsion nuclei ≤ (molecule 19 10 nuclei).energy ψ + tot 0 + (0 - 1) * mean (pairSum fun r => 1 / r) ψ
  constructor <;> nlinarith
 exact ⟨m.1,not_le.2 (m.2.trans_lt c)⟩
end
```
